# Positron affinity of BeLi₂H₂: bounds proved in Lean

## Problem

I want rigorous lower and upper bounds on the amount, in hartree, by which adding a positron reduces the lowest energy of the cluster BeLi₂H₂. The lowest energy is the infimum of the spectrum, whether or not the particles stay together. The nuclei are fixed. The Hamiltonian is the nonrelativistic Coulomb one for point charges, with no other interaction. Energies include the repulsion of the fixed nuclei. The Lean file below gives their positions in bohr, and the masses in electron masses. Any total spin is allowed: the file shares identical particles evenly among their spin projections, which loses no energy level.

## Result

The exact value is between 0 and 72.000000000001.

## The claim in Lean 4

```lean
import Mathlib

open MeasureTheory

abbrev Space := EuclideanSpace ℝ (Fin 3)

/-- `N` quantum particles: their masses, their potential energy, and a condition on their wave function. -/
structure Particles (N : ℕ) where
  mass : Fin N → ℝ
  potential : (Fin N → Space) → ℝ
  Allowed : ((Fin N → Space) → ℝ) → Prop

def Particles.IsState {N : ℕ} (S : Particles N) (ψ : (Fin N → Space) → ℝ) : Prop :=
  ContDiff ℝ (⊤ : ℕ∞) ψ ∧ HasCompactSupport ψ ∧ S.Allowed ψ ∧ ∫ x, ψ x ^ 2 = 1

noncomputable def kinetic {N : ℕ} (mass : Fin N → ℝ) (ψ : (Fin N → Space) → ℝ)
    (x : Fin N → Space) : ℝ :=
  ∑ i, ∑ k, fderiv ℝ ψ x (Pi.single i (EuclideanSpace.single k 1)) ^ 2 / (2 * mass i)

noncomputable def Particles.energy {N : ℕ} (S : Particles N) (ψ : (Fin N → Space) → ℝ) : ℝ :=
  ∫ x, (kinetic S.mass ψ x + S.potential x * ψ x ^ 2)

noncomputable def Particles.groundEnergy {N : ℕ} (S : Particles N) : ℝ :=
  sInf (S.energy '' {ψ | S.IsState ψ})

/-- The Pauli principle for electrons, of which the first `up` have spin up and the rest spin down. -/
def Pauli {N : ℕ} (up : ℕ) (ψ : (Fin N → Space) → ℝ) : Prop :=
  ∀ i j : Fin N, i ≠ j → (i.val < up ↔ j.val < up) → ∀ x, ψ (x ∘ Equiv.swap i j) = -ψ x

/-- The Coulomb energy of electrons at `x`, among nuclei given as (charge, position). -/
noncomputable def coulomb {N : ℕ} (nuclei : List (ℝ × Space)) (x : Fin N → Space) : ℝ :=
  ∑ i, ((∑ j ∈ Finset.Iio i, 1 / ‖x i - x j‖) - (nuclei.map fun n => n.1 / ‖x i - n.2‖).sum)

/-- The Coulomb repulsion of the nuclei, with each pair counted once. -/
noncomputable def nuclearRepulsion : List (ℝ × Space) → ℝ
  | [] => 0
  | n :: rest => (rest.map fun m => n.1 * m.1 / ‖n.2 - m.2‖).sum + nuclearRepulsion rest

/-- `N` electrons, `up` of them with spin up, among fixed nuclei. -/
noncomputable def molecule (N up : ℕ) (nuclei : List (ℝ × Space)) : Particles N where
  mass _ := 1
  potential x := coulomb nuclei x + nuclearRepulsion nuclei
  Allowed := Pauli up

/-- The same particles, with a further condition on their wave function. -/
def Particles.restrict {N : ℕ} (S : Particles N) (P : ((Fin N → Space) → ℝ) → Prop) : Particles N :=
  { S with Allowed := fun ψ => S.Allowed ψ ∧ P ψ }

/-- The same particles, with `V` added to their potential energy. -/
def Particles.perturb {N : ℕ} (S : Particles N) (V : (Fin N → Space) → ℝ) : Particles N :=
  { S with potential := fun x => S.potential x + V x }

/-- The energy levels, by the min-max principle. They are counted from 0, with multiplicity. -/
noncomputable def Particles.level {N : ℕ} (S : Particles N) (k : ℕ) : ℝ :=
  sInf {E | ∃ ψ : Fin (k + 1) → (Fin N → Space) → ℝ, ∀ c : Fin (k + 1) → ℝ, ∑ a, c a ^ 2 = 1 →
    S.IsState (∑ a, c a • ψ a) ∧ S.energy (∑ a, c a • ψ a) ≤ E}

noncomputable def mean {N : ℕ} (f ψ : (Fin N → Space) → ℝ) : ℝ :=
  ∫ x, f x * ψ x ^ 2

/-- The value of `A` in the ground state, or its least value if there are several: the lower limit of
`A ψ` as the energy of `ψ` tends to the lowest. -/
noncomputable def Particles.groundValue {N : ℕ} (S : Particles N) (A : ((Fin N → Space) → ℝ) → ℝ) : ℝ :=
  sSup {a | ∃ ε > 0, ∀ ψ, S.IsState ψ → S.energy ψ ≤ S.groundEnergy + ε → a ≤ A ψ}

/-- Moving point charges, among any fixed nuclei. Particles with the same label are identical and have
the same spin projection. They are bosons if that label is in `bosons`, and otherwise fermions. -/
noncomputable def moving (N : ℕ) (mass charge : Fin N → ℝ) (label : Fin N → ℕ) (bosons : List ℕ)
    (fixed : List (ℝ × Space)) : Particles N where
  mass := mass
  potential x := (∑ i, ((∑ j ∈ Finset.Iio i, charge i * charge j / ‖x i - x j‖) +
    (fixed.map fun n => charge i * n.1 / ‖x i - n.2‖).sum)) + nuclearRepulsion fixed
  Allowed ψ := ∀ i j, i ≠ j → label i = label j →
    ∀ x, ψ (x ∘ Equiv.swap i j) = if label i ∈ bosons then ψ x else -ψ x

noncomputable def nuclei : List (ℝ × Space) :=
  [(4, !₂[0, 0, -1.468]), (3, !₂[2.898, 0, 1.754]), (3, !₂[-2.898, 0, 1.754]),
   (1, !₂[2.465, 0, -2.326]), (1, !₂[-2.465, 0, -2.326])]

noncomputable def particles : Particles 13 :=
  moving 13
    (mass := ![1, 1, 1, 1, 1, 1, 1, 1, 1, 1, 1, 1, 1])
    (charge := ![-1, -1, -1, -1, -1, -1, -1, -1, -1, -1, -1, -1, 1])
    (label := ![0, 0, 0, 0, 0, 0, 1, 1, 1, 1, 1, 1, 2])
    (bosons := []) (fixed := nuclei)

noncomputable def quantity : ℝ :=
  (molecule 12 6 nuclei).groundEnergy - particles.groundEnergy

def Claim (bound : ℝ) : Prop :=
  bound ≤ quantity
```

No numerical facts are assumed, so `Facts` below is just `True`.

## Proof

Comments that start with `-->` or `/->` are Lean's own output: what is new in the first goal and its hypotheses before the next tactic, apart from very long entries. In them, … is a subterm that hasn't changed since that goal or hypothesis was last shown.

```lean
noncomputable section
open Filter Topology
abbrev X (n : ℕ) := Fin n → Space
abbrev ee (k : Fin 3) : Space := EuclideanSpace.single k 1
structure Te {n} (f : X n → ℝ) : Prop where
  s : ContDiff ℝ (⊤ : ℕ∞) f
  c : HasCompactSupport f
def K {n} (i : Fin n) (f : X n → ℝ) (x : X n) := ∑ k, fderiv ℝ f x (Pi.single i (ee k))^2
lemma line {E} [NormedAddCommGroup E] [NormedSpace ℝ E] {f : E → ℝ} (h : ContDiff ℝ (⊤ : ℕ∞) f) (x v : E) :
    HasDerivAt (fun t : ℝ => f (x+t•v)) (fderiv ℝ f x v) 0 :=
  (h.differentiable (by simp) x).hasFDerivAt.hasLineDerivAt v
section
variable {n : ℕ} {f : X n → ℝ}
lemma cd (h : ContDiff ℝ (⊤ : ℕ∞) f) (v) : Continuous fun x => fderiv ℝ f x v :=
  (h.continuous_fderiv (by simp)).clm_apply continuous_const
lemma Te.int (h : Te f) {g : X n → ℝ} (c : Continuous g) (z : ∀ x, f x=0 → fderiv ℝ f x=0 → g x=0) : Integrable g :=
  c.integrable_of_hasCompactSupport (HasCompactSupport.intro h.c fun x hx =>
    z x (image_eq_zero_of_notMem_tsupport hx) (fderiv_of_notMem_tsupport ℝ hx))
lemma Te.sq (h : Te f) : Integrable fun x => f x^2 := h.int (h.s.continuous.pow 2) (by simp +contextual)
lemma Te.k (h : Te f) (i) : Integrable (K i f) :=
  h.int (continuous_finset_sum _ fun k _ => (cd h.s _).pow 2) (by simp +contextual [K])
lemma Te.div (h : Te f) (v) : Integrable (fun x => fderiv ℝ f x v) ∧ ∫ x, fderiv ℝ f x v=0 := by
  have a := h.int (cd h.s v) (by simp +contextual)
  --> a : Integrable (fun x => (fderiv ℝ f x) v) volume
  have b := h.int h.s.continuous (by simp +contextual)
  --> b : Integrable f volume
  refine ⟨a,?_⟩
  --> ⊢ ∫ (x : X n), (fderiv ℝ f x) v = 0
  have d := h.s.differentiable (by simp)
  --> d : Differentiable ℝ f
  simpa using integral_mul_fderiv_eq_neg_fderiv_mul_of_integrable (μ:=volume) (f:=fun _ => (1:ℝ)) (g:=f) (v:=v)
    (by simp) (by simpa using a) (by simpa using b) (by intros; fun_prop) (by intros; /-> a✝ : x✝ ∈ tsupport fun x => 1  ⊢ DifferentiableAt ℝ f x✝ -/ fun_prop)
def Ce (i : Fin n) (u : X n → Space) := ContDiff ℝ (⊤ : ℕ∞) u ∧ ∀ (x:X n) (t:ℝ) (v:Space), u (x+t•(Pi.single i v:X n))=u x+t•v
lemma reg (h : Te f) {i : Fin n} {u} (hu : Ce i u) {a d : ℝ} (ha : 0<a) (hd : 0<d) :
    Integrable (fun x => ‖u x‖/(‖u x‖^2+d)*f x^2) ∧
    2*a*(∫ x, ‖u x‖/(‖u x‖^2+d)*f x^2) ≤ (∫ x, K i f x)+a^2*∫ x, f x^2 := by
  have I : Integrable (fun x => ‖u x‖/(‖u x‖^2+d)*f x^2) := h.int (by
    --> ⊢ Continuous fun x => ‖u x‖ / (‖u x‖ ^ 2 + d) * f x ^ 2
    have := hu.1.continuous
    --> this : Continuous u
    have := h.s.continuous
    --> this : Continuous f
    fun_prop (disch := intros; positivity)) (by simp +contextual)
  refine ⟨I,?_⟩
  --> ⊢ 2 * a * ∫ (x : X n), ‖u x‖ / (‖u x‖ ^ 2 + d) * f x ^ 2 ≤ (∫ (x : X n), K i f x) + a ^ 2 * ∫ (x : X n), f x ^ 2
  let r x := √(‖u x‖^2+d)
  have rp x : 0<r x := by dsimp [r]; /-> ⊢ 0 < √(‖u x‖ ^ 2 + d) -/ positivity
  have r2 x : r x^2=‖u x‖^2+d := Real.sq_sqrt (by positivity)
  have rs : ContDiff ℝ (⊤ : ℕ∞) r := ((hu.1.norm_sq ℝ).add contDiff_const).sqrt (fun x => by positivity)
  let G (k : Fin 3) x := u x k/r x*f x^2
  have T k : Te (G k) := ⟨((contDiff_euclidean.1 hu.1 k).div rs fun x => (rp x).ne').mul (h.s.pow 2),
    h.c.mono (by intro x; /-> k : Fin 3;  x : X n  ⊢ x ∈ Function.support (G k) → x ∈ Function.support f -/ simp +contextual [G])⟩
  let D k x := fderiv ℝ (G k) x (Pi.single i (ee k))
  have P k x : a*(1/r x-(u x k)^2/r x^3)*f x^2 ≤ a*D k x+fderiv ℝ f x (Pi.single i (ee k))^2+a^2*(u x k/r x)^2*f x^2 := by
    have A := (((((hasDerivAt_id' (0:ℝ)).smul_const (ee k)).const_add (u x)).norm_sq).add_const d).sqrt (by positivity)
    --> A : HasDerivAt (fun y => √(‖u x + y • ee k‖ ^ 2 + d)) (2 * inner ℝ (u x + 0 • ee k) (1 • ee k) / (2 * √(‖u x + 0 • ee k‖ ^ 2 + d))) 0
    have B := (((hasDerivAt_id' (0:ℝ)).const_add (u x k)).fun_div A (by positivity)).fun_mul ((line h.s x (Pi.single i (ee k))).fun_pow 2)
    have C : D k x = _ := (line (T k).s x (Pi.single i (ee k))).unique (B.congr_of_eventuallyEq (.of_forall fun t => by simp [G,r,hu.2]))
    --> C : D k x = (1 * √(‖u x + 0 • ee k‖ ^ 2 + d) - ((u x).ofLp k + 0) * (2 * inner ℝ (u x + 0 • ee k) (1 • ee k) / (2 * √(‖u x + 0 • ee k‖ ^ 2 + d)))) / √(‖u x + 0 • ee k‖ ^ 2 + d) ^ 2 * f (x + 0 • Pi.single i (ee k)) ^ 2 + ((u x).ofLp k + 0) / √(‖u x + 0 • ee k‖ ^ 2 + d) * (↑2 * f (x + 0 • Pi.single i (ee k)) ^ (2 - 1) * (fderiv ℝ f x) (Pi.single i (ee k)))
    have e : √(‖u x‖^2+d)=r x := rfl
    simp [EuclideanSpace.inner_single_right,e] at C
    --> C : D k x = (r x - (u x).ofLp k * (2 * (u x).ofLp k / (2 * r x))) / r x ^ 2 * f x ^ 2 + (u x).ofLp k / r x * (2 * f x * (fderiv ℝ f x) (Pi.single i (ee k)))
    rw [C]
    --> ⊢ … ≤ a * ((r x - (u x).ofLp k * (2 * (u x).ofLp k / (2 * r x))) / r x ^ 2 * f x ^ 2 + (u x).ofLp k / r x * (2 * f x * (fderiv ℝ f x) (Pi.single i (ee k)))) + … + …
    have := rp x
    --> this : 0 < r x
    apply le_of_sub_nonneg
    --> ⊢ 0 ≤ … - a * (1 / r x - (u x).ofLp k ^ 2 / r x ^ 3) * f x ^ 2
    refine (sq_nonneg (fderiv ℝ f x (Pi.single i (ee k))+a*u x k/r x*f x)).trans_eq ?_
    --> ⊢ ((fderiv ℝ f x) (Pi.single i (ee k)) + a * (u x).ofLp k / r x * f x) ^ 2 = …
    field_simp
    --> ⊢ r x * ((fderiv ℝ f x) (Pi.single i (ee k)) * r x + a * (u x).ofLp k * f x) ^ 2 = a * f x * (f x * (r x ^ 2 - (u x).ofLp k ^ 2) + (fderiv ℝ f x) (Pi.single i (ee k)) * (u x).ofLp k * r x ^ 2 * 2) + … * r x ^ 3 + a ^ 2 * (u x).ofLp k ^ 2 * r x * f x ^ 2 - a * f x ^ 2 * (r x ^ 2 - (u x).ofLp k ^ 2)
    ring
  have Q x : 2*a*(‖u x‖/(‖u x‖^2+d)*f x^2) ≤ a*(∑ k, D k x)+(K i f x+a^2*f x^2) := by
    have p := rp x
    --> p : 0 < r x
    have l : ‖u x‖≤r x := by nlinarith [r2 x]
    have b : 2*a*(‖u x‖/r x^2)+a*(‖u x‖^2/r x^3)+a^2*(‖u x‖^2/r x^2) ≤ 3*a/r x+a^2 := calc
      _ ≤ 2*a*(r x/r x^2)+a*(r x^2/r x^3)+a^2*(r x^2/r x^2) := by gcongr
      _ = _ := by field_simp; /-> ⊢ 2 + 1 + a * r x = 3 + a * r x -/ ring
    rw [←r2]
    --> ⊢ 2 * a * (‖u x‖ / r x ^ 2 * f x ^ 2) ≤ a * ∑ k, D k x + (K i f x + a ^ 2 * f x ^ 2)
    simp only [EuclideanSpace.norm_sq_eq,Real.norm_eq_abs,sq_abs,K,Fin.sum_univ_three] at b ⊢
    --> b : 2 * a * (‖u x‖ / r x ^ 2) + a * (((u x).ofLp 0 ^ 2 + (u x).ofLp 1 ^ 2 + (u x).ofLp 2 ^ 2) / r x ^ 3) + a ^ 2 * (((u x).ofLp 0 ^ 2 + (u x).ofLp 1 ^ 2 + (u x).ofLp 2 ^ 2) / r x ^ 2) ≤ 3 * a / r x + a ^ 2
    --> ⊢ 2 * a * (‖u x‖ / r x ^ 2 * f x ^ 2) ≤ a * (D 0 x + D 1 x + D 2 x) + ((fderiv ℝ f x) (Pi.single i (ee 0)) ^ 2 + (fderiv ℝ f x) (Pi.single i (ee 1)) ^ 2 + (fderiv ℝ f x) (Pi.single i (ee 2)) ^ 2 + a ^ 2 * f x ^ 2)
    linear_combination P 0 x+P 1 x+P 2 x+mul_le_mul_of_nonneg_right b (sq_nonneg (f x))
  have di k : Integrable (D k) := ((T k).div _).1
  have dz k : ∫ x, D k x=0 := ((T k).div _).2
  have J := (integrable_finset_sum Finset.univ fun k _ => di k).const_mul a
  --> J : Integrable (fun x => a * ∑ i, D i x) volume
  have L := (h.k i).fun_add (h.sq.const_mul (a^2))
  --> L : Integrable (fun i_1 => K i f i_1 + a ^ 2 * f i_1 ^ 2) volume
  have M := integral_mono (I.const_mul (2*a)) (J.fun_add L) Q
  --> M : ∫ (x : X n), 2 * a * (‖u x‖ / (‖u x‖ ^ 2 + d) * f x ^ 2) ≤ ∫ (x : X n), a * ∑ i, D i x + (K i f x + a ^ 2 * f x ^ 2)
  rw [integral_add J L,integral_add (h.k i) (h.sq.const_mul _)] at M
  --> M : … ≤ (∫ (a_1 : X n), a * ∑ i, D i a_1) + ((∫ (a : X n), K i f a) + ∫ (a_1 : X n), a ^ 2 * f a_1 ^ 2)
  simpa [integral_const_mul,integral_finset_sum _ fun k _ => di k,dz] using M
lemma hyd (h : Te f) {i : Fin n} {u} (hu : Ce i u) {a : ℝ} (ha : 0<a) :
    Integrable (fun x => 1/‖u x‖*f x^2) ∧
    (∫ x, 1/‖u x‖*f x^2) ≤ ((∫ x, K i f x)+a^2*∫ x, f x^2)/(2*a) := by
  have c := hu.1.continuous
  --> c : Continuous u
  have c' := h.s.continuous
  --> c' : Continuous f
  let F (m:ℕ) x := ENNReal.ofReal (‖u x‖/(‖u x‖^2+1/(m+1))*f x^2)
  have t x : Tendsto (F · x) atTop (𝓝 (ENNReal.ofReal (1/‖u x‖*f x^2))) := by
    by_cases z : ‖u x‖=0
    --> z : ‖u x‖ = 0
    · simp [F,z]
    --> z : ¬‖u x‖ = 0
    rw [show 1/‖u x‖=‖u x‖/(‖u x‖^2+0) by rw [add_zero]; /-> ⊢ 1 / ‖u x‖ = ‖u x‖ / ‖u x‖ ^ 2 -/ field_simp]
    --> ⊢ Tendsto (fun x_1 => F x_1 x) atTop (𝓝 (ENNReal.ofReal (‖u x‖ / (‖u x‖ ^ 2 + 0) * f x ^ 2)))
    exact ENNReal.tendsto_ofReal ((tendsto_const_nhds.div (tendsto_one_div_add_atTop_nhds_zero_nat.const_add _) (by simpa using z)).mul_const _)
  have L := lintegral_liminf_le (μ:=volume) (u:=atTop) (f:=F) (fun m => by dsimp [F]; /-> m : ℕ  ⊢ Measurable fun x => ENNReal.ofReal (‖u x‖ / (‖u x‖ ^ 2 + 1 / (↑m + 1)) * f x ^ 2) -/ fun_prop)
  --> L : ∫⁻ (a : X n), liminf (fun i => F i a) atTop ≤ liminf (fun i => ∫⁻ (a : X n), F i a) atTop
  simp only [fun x => (t x).liminf_eq] at L
  --> L : ∫⁻ (a : X n), ENNReal.ofReal (1 / ‖u a‖ * f a ^ 2) ≤ liminf (fun i => ∫⁻ (a : X n), F i a) atTop
  have M : _ ≤ ENNReal.ofReal (((∫ x, K i f x)+a^2*∫ x, f x^2)/(2*a)) := L.trans (liminf_le_of_frequently_le' (.of_forall fun m => by
    --> m : ℕ
    --> ⊢ ∫⁻ (a : X n), F m a ≤ ENNReal.ofReal (((∫ (x : X n), K i f x) + a ^ 2 * ∫ (x : X n), f x ^ 2) / (2 * a))
    obtain ⟨p,q⟩ := reg h hu ha (d:=1/(m+1)) (by positivity)
    --> p : Integrable (fun x => ‖u x‖ / (‖u x‖ ^ 2 + 1 / (↑m + 1)) * f x ^ 2) volume
    --> q : 2 * a * ∫ (x : X n), ‖u x‖ / (‖u x‖ ^ 2 + 1 / (↑m + 1)) * f x ^ 2 ≤ (∫ (x : X n), K i f x) + a ^ 2 * ∫ (x : X n), f x ^ 2
    dsimp only [F]
    --> ⊢ ∫⁻ (a : X n), ENNReal.ofReal (‖u a‖ / (‖u a‖ ^ 2 + 1 / (↑m + 1)) * f a ^ 2) ≤ …
    rw [←ofReal_integral_eq_lintegral_ofReal p (.of_forall fun x => by dsimp; /-> x : X n  ⊢ 0 ≤ ‖u x‖ / (‖u x‖ ^ 2 + 1 / (↑m + 1)) * f x ^ 2 -/ positivity)]
    --> ⊢ ENNReal.ofReal (∫ (x : X n), ‖u x‖ / (‖u x‖ ^ 2 + 1 / (↑m + 1)) * f x ^ 2) ≤ …
    exact ENNReal.ofReal_le_ofReal ((le_div_iff₀' (by positivity)).2 q)))
  --> M : ∫⁻ (a : X n), ENNReal.ofReal (1 / ‖u a‖ * f a ^ 2) ≤ ENNReal.ofReal (((∫ (x : X n), K i f x) + a ^ 2 * ∫ (x : X n), f x ^ 2) / (2 * a))
  have p : 0 ≤ᵐ[volume] fun x => 1/‖u x‖*f x^2 := .of_forall fun x => by dsimp; /-> x : X n  ⊢ 0 ≤ 1 / ‖u x‖ * f x ^ 2 -/ positivity
  have I : Integrable (fun x => 1/‖u x‖*f x^2) := ⟨Measurable.aestronglyMeasurable (by fun_prop),(hasFiniteIntegral_iff_ofReal p).2 (M.trans_lt ENNReal.ofReal_lt_top)⟩
  rw [←ofReal_integral_eq_lintegral_ofReal I p] at M
  --> M : ENNReal.ofReal (∫ (x : X n), 1 / ‖u x‖ * f x ^ 2) ≤ …
  exact ⟨I,(ENNReal.ofReal_le_ofReal_iff (by unfold K; positivity)).1 M⟩
lemma ce1 (i : Fin n) (c) : Ce i (fun x => x i-c) := ⟨by fun_prop,by intros; simp; /-> x✝ : X n;  t✝ : ℝ  ⊢ x✝ i + t✝ • v✝ - c = x✝ i - c + t✝ • v✝ -/ abel⟩
lemma ce2 {i j : Fin n} (h : j≠i) : Ce i (fun x => x i-x j) := ⟨by fun_prop,by intros; simp [h]; /-> x✝ : X n;  t✝ : ℝ;  v✝ : Space  ⊢ x✝ i + t✝ • v✝ - x✝ j = x✝ i - x✝ j + t✝ • v✝ -/ abel⟩
abbrev kin (f : X n → ℝ) := kinetic (fun _ => 1) f
lemma kine (x) : kin f x=(∑ i, K i f x)/2 := by simp [kin,kinetic,K,Finset.sum_div]
lemma Te.ki (h : Te f) : Integrable (kin f) := by
  rw [funext kine]; /-> ⊢ Integrable (fun x => (∑ i, K i f x) / 2) volume -/ exact (integrable_finset_sum _ fun i _ => h.k i).div_const _
def B (V : X n → ℝ) := (∀ f, Te f → Integrable fun x => V x*f x^2) ∧
  ∀ e:ℝ, 0<e → ∃ C, ∀ f, Te f → ∫ x, f x^2=1 → |∫ x, V x*f x^2| ≤ e*(∫ x, kin f x)+C
lemma Bc (c:ℝ) : B (fun _:X n => c) := ⟨fun f h => h.sq.const_mul c,fun e he => ⟨|c|,fun f h o => by
  --> ⊢ |∫ (x : X n), (fun x => c) x * f x ^ 2| ≤ (e * ∫ (x : Fin n → Space), kin f x) + |c|
  simp [integral_const_mul,o,kine,K]; /-> ⊢ 0 ≤ e * ∫ (x : Fin n → Space), (∑ i, ∑ k, (fderiv ℝ f x) (Pi.single i (ee k)) ^ 2) / 2 -/ positivity⟩⟩
lemma B.add {V W : X n → ℝ} (a : B V) (b : B W) : B fun x => V x+W x := by
  simp only [B,add_mul]
  --> ⊢ (∀ (f : X n → ℝ), Te f → Integrable (fun x => V x * f x ^ 2 + W x * f x ^ 2) volume) ∧ ∀ (e : ℝ), 0 < e → ∃ C, ∀ (f : X n → ℝ), Te f → ∫ (x : X n), f x ^ 2 = 1 → |∫ (x : X n), V x * f x ^ 2 + W x * f x ^ 2| ≤ (e * ∫ (x : Fin n → Space), kin f x) + C
  refine ⟨fun f h => (a.1 f h).add (b.1 f h),fun e he => ?_⟩
  --> e : ℝ;  he : 0 < e
  obtain ⟨c,p⟩ := a.2 _ (half_pos he)
  --> c : ℝ
  --> p : ∀ (f : X n → ℝ), Te f → ∫ (x : X n), f x ^ 2 = 1 → |∫ (x : X n), V x * f x ^ 2| ≤ (e / 2 * ∫ (x : Fin n → Space), kin f x) + c
  obtain ⟨d,q⟩ := b.2 _ (half_pos he)
  --> d : ℝ
  --> q : ∀ (f : X n → ℝ), Te f → ∫ (x : X n), f x ^ 2 = 1 → |∫ (x : X n), W x * f x ^ 2| ≤ (e / 2 * ∫ (x : Fin n → Space), kin f x) + d
  refine ⟨c+d,fun f h o => ?_⟩
  --> f : X n → ℝ;  h : Te f;  o : ∫ (x : X n), f x ^ 2 = 1
  --> ⊢ |∫ (x : X n), V x * f x ^ 2 + W x * f x ^ 2| ≤ (e * ∫ (x : Fin n → Space), kin f x) + (c + d)
  rw [integral_add (a.1 f h) (b.1 f h)]
  --> ⊢ |∫ (a : X n), V a * f a ^ 2 ∂volume + ∫ (a : X n), W a * f a ^ 2 ∂volume| ≤ …
  exact (abs_add_le _ _).trans (by linarith [p f h o,q f h o])
lemma Bl {ι} (l : List ι) {V : ι → X n → ℝ} (h : ∀ i∈l, B (V i)) : B fun x => (l.map (V · x)).sum := by
  induction l with
  --> h : ∀ i ∈ [], B (V i)  ⊢ B fun x => (List.map (fun x_1 => V x_1 x) []).sum
  | nil => exact Bc 0
  --> a : ι;  ih : (∀ i ∈ l, B (V i)) → B fun x => (List.map (fun x_1 => V x_1 x) l).sum
  --> h : ∀ i ∈ a :: l, B (V i)  ⊢ B fun x => (List.map (fun x_1 => V x_1 x) (a :: l)).sum
  | cons a l ih => exact (h a (by simp)).add (ih fun i hi => h i (by simp [hi]))
lemma Bs {ι} (l : Finset ι) {V : ι → X n → ℝ} (h : ∀ i∈l, B (V i)) : B fun x => ∑ i∈l, V i x := by
  simpa using Bl l.toList (V:=V) (by simpa using h)
lemma Bu {i : Fin n} {u} (hu : Ce i u) (z:ℝ) : B fun x => z/‖u x‖ := by
  have E (r s:ℝ) : z/r*s=z*(1/r*s) := by ring
  by_cases hz : z=0
  --> hz : z = 0
  · simpa [hz] using Bc (n:=n) 0
  --> hz : ¬z = 0
  simp only [B,E,integral_const_mul]
  --> ⊢ (∀ (f : X n → ℝ), Te f → Integrable (fun x => z * (1 / ‖u x‖ * f x ^ 2)) volume) ∧ ∀ (e : ℝ), 0 < e → ∃ C, ∀ (f : X n → ℝ), Te f → ∫ (x : X n), f x ^ 2 = 1 → |z * ∫ (a : X n), 1 / ‖u a‖ * f a ^ 2| ≤ (e * ∫ (x : Fin n → Space), kin f x) + C
  refine ⟨fun f h => (hyd h hu one_pos).1.const_mul z,fun e he => ⟨|z|^2/e/2,fun f h o => ?_⟩⟩
  --> e : ℝ;  he : 0 < e;  f : X n → ℝ;  h : Te f;  o : ∫ (x : X n), f x ^ 2 = 1
  --> ⊢ |z * ∫ (a : X n), 1 / ‖u a‖ * f a ^ 2| ≤ (e * ∫ (x : Fin n → Space), kin f x) + |z| ^ 2 / e / 2
  have p := (hyd h hu (a:=|z|/e) (by positivity)).2
  --> p : ∫ (x : X n), 1 / ‖u x‖ * f x ^ 2 ≤ ((∫ (x : X n), K i f x) + (|z| / e) ^ 2 * ∫ (x : X n), f x ^ 2) / (2 * (|z| / e))
  have q : ∫ x, K i f x ≤ ∫ x, 2*kin f x := integral_mono (h.k i) (h.ki.const_mul 2) fun x => by
    --> x : X n  ⊢ K i f x ≤ 2 * kin f x
    have := Finset.single_le_sum (f:=(K · f x)) (fun _ _ => by unfold K; positivity) (Finset.mem_univ i)
    --> this : K i f x ≤ ∑ x_1, K x_1 f x
    simp only [kine]; /-> ⊢ K i f x ≤ 2 * ((∑ i, K i f x) / 2) -/ linarith
  rw [abs_mul,abs_of_nonneg (a:=∫ x, _) (by positivity)]
  --> ⊢ |z| * ∫ (x : X n), 1 / ‖u x‖ * f x ^ 2 ≤ (e * ∫ (x : Fin n → Space), kin f x) + |z| ^ 2 / e / 2
  grw [p,q]
  --> ⊢ |z| * (((∫ (x : Fin n → Space), 2 * kin f x) + (|z| / e) ^ 2 * ∫ (x : X n), f x ^ 2) / (2 * (|z| / e))) ≤ …
  rw [o,integral_const_mul]
  --> ⊢ |z| * (((2 * ∫ (a : Fin n → Space), kin f a) + (|z| / e) ^ 2 * 1) / (2 * (|z| / e))) ≤ …
  apply le_of_eq; /-> ⊢ |z| * (((2 * ∫ (a : Fin n → Space), kin f a) + (|z| / e) ^ 2 * 1) / (2 * (|z| / e))) = (e * ∫ (x : Fin n → Space), kin f x) + |z| ^ 2 / e / 2 -/ field_simp
lemma Bm (u l) : B (molecule n u l).potential := by
  refine B.add (Bs _ fun i _ => ?_) (Bc _)
  --> i : Fin n;  x✝ : i ∈ Finset.univ
  --> ⊢ B fun x => ∑ j < i, 1 / ‖x i - x j‖ - (List.map (fun n => n.1 / ‖x i - n.2‖) l).sum
  simp only [sub_eq_add_neg (G:=ℝ),List.sum_neg,List.map_map,Function.comp_def,←neg_div]
  --> ⊢ B fun x => ∑ j < i, 1 / ‖x i - x j‖ + (List.map (fun x_1 => -x_1.1 / ‖x i - x_1.2‖) l).sum
  exact (Bs _ fun j hj => Bu (ce2 (Finset.mem_Iio.1 hj).ne) _).add (Bl _ fun c _ => Bu (ce1 _ _) _)
lemma Bv (m c l b s) : B (moving n m c l b s).potential :=
  B.add (Bs _ fun i _ => (Bs _ fun j hj => Bu (ce2 (Finset.mem_Iio.1 hj).ne) _).add (Bl _ fun c _ => Bu (ce1 _ _) _)) (Bc _)
structure Good (S : Particles n) : Prop where
  m : S.mass=fun _ => 1
  b : B S.potential
  a : ∀ f (c:ℝ), S.Allowed f → S.Allowed fun x => c*f x
def den (S : Particles n) (f : X n → ℝ) (x) := kinetic S.mass f x+S.potential x*f x^2
lemma Good.int {S : Particles n} (g : Good S) (h : Te f) : Integrable (den S f) := by
  unfold den; rw [g.m]; /-> ⊢ Integrable (fun x => kinetic (fun x => 1) f x + S.potential x * f x ^ 2) volume -/ exact h.ki.add (g.b.1 f h)
lemma esc (S : Particles n) (h : Te f) (c:ℝ) : S.energy (fun x => c*f x)=c^2*S.energy f := by
  simp [Particles.energy,kinetic,fderiv_const_mul (h.s.differentiable (by simp) _),←integral_const_mul,mul_add,Finset.mul_sum,mul_pow,mul_div_assoc,mul_left_comm]
lemma Good.le {S : Particles n} (g : Good S) (h : Te f) (a : S.Allowed f) :
    S.groundEnergy*(∫ x, f x^2) ≤ S.energy f ∧ ((∫ x, f x^2)≠0 → ∃ f, S.IsState f) := by
  have E f (h : Te f) : S.energy f=(∫ x, kin f x)+∫ x, S.potential x*f x^2 := by
    rw [Particles.energy,g.m]; /-> ⊢ ∫ (x : Fin n → Space), kinetic (fun x => 1) f x + S.potential x * f x ^ 2 = … -/ exact integral_add h.ki (g.b.1 f h)
  by_cases z : ∫ x, f x^2=0
  --> z : ∫ (x : X n), f x ^ 2 = 0
  · have w := (integral_eq_zero_iff_of_nonneg (fun x => sq_nonneg (f x)) h.sq).1 z
    --> w : (fun x => f x ^ 2) =ᵐ[volume] 0
    have : ∫ x, S.potential x*f x^2=0 := integral_eq_zero_of_ae (w.mono fun x hx => mul_eq_zero_of_right _ hx)
    simp [E f h,this,z,kine,K]; /-> ⊢ 0 ≤ ∫ (x : Fin n → Space), (∑ i, ∑ k, (fderiv ℝ f x) (Pi.single i (ee k)) ^ 2) / 2 -/ positivity
  --> z : ¬∫ (x : X n), f x ^ 2 = 0
  obtain ⟨C,c⟩ := g.b.2 1 one_pos
  --> C : ℝ
  --> c : ∀ (f : X n → ℝ), Te f → ∫ (x : X n), f x ^ 2 = 1 → |∫ (x : X n), S.potential x * f x ^ 2| ≤ (1 * ∫ (x : Fin n → Space), kin f x) + C
  have b : BddBelow (S.energy '' {f | S.IsState f}) := ⟨-C,by
    --> ⊢ -C ∈ lowerBounds (S.energy '' {f | S.IsState f})
    rintro _ ⟨f,⟨p,q,_,o⟩,rfl⟩
    --> h : Te f✝;  a : S.Allowed f✝;  z : ¬∫ (x : X n), f✝ x ^ 2 = 0;  f : (Fin n → Space) → ℝ
    --> p : ContDiff ℝ (↑⊤) f;  q : HasCompactSupport f;  o : ∫ (x : Fin n → Space), f x ^ 2 = 1
    --> ⊢ -C ≤ S.energy f
    linarith [E f ⟨p,q⟩,(abs_le.1 (c f ⟨p,q⟩ o)).1]⟩
  have p : 0<∫ x, f x^2 := lt_of_le_of_ne' (by positivity) z
  obtain ⟨t,ht⟩ : ∃ t:ℝ, t^2=(∫ x, f x^2)⁻¹ := ⟨_,Real.sq_sqrt (by positivity)⟩
  have s : S.IsState fun x => t*f x := ⟨contDiff_const.mul h.s,h.c.mul_left,g.a _ _ a,by simp [mul_pow,integral_const_mul,ht,z]⟩
  have l := csInf_le b ⟨_,s,rfl⟩
  --> l : sInf (S.energy '' {f | S.IsState f}) ≤ S.energy fun x => t * f x
  rw [esc S h,ht,inv_mul_eq_div,le_div_iff₀ p] at l
  --> l : sInf (S.energy '' {f | S.IsState f}) * ∫ (x : X n), f x ^ 2 ≤ S.energy f
  exact ⟨l,fun _ => ⟨_,s⟩⟩
end
lemma zp : ∀ c∈nuclei, 0≤c.1 := by simp only [nuclei,List.forall_mem_cons]; /-> ⊢ 0 ≤ 4 ∧ 0 ≤ 3 ∧ 0 ≤ 3 ∧ 0 ≤ 1 ∧ 0 ≤ 1 ∧ ∀ x ∈ [], 0 ≤ x.1 -/ simp
abbrev M := molecule 12 6 nuclei
lemma gM : Good M := ⟨rfl,Bm _ _,fun f c h i j a b x => by simp [h i j a b x]⟩
lemma gP : Good particles := ⟨by funext i; fin_cases i <;> rfl,Bv _ _ _ _ _,fun f c h i j a b x => by simp [h i j a b x]⟩
def la : Fin 13 := Fin.last 12
def sn (p : Space) (x : X 12) : X 13 := Fin.snoc x p
@[simp] lemma sn1 (p x) (i : Fin 12) : sn p x i.castSucc=x i := by simp [sn]
@[simp] lemma sn2 (p x) : sn p x la=p := rfl
@[simp] lemma nl (i : Fin 12) : i.castSucc≠la := Fin.castSucc_ne_last i
@[simp] lemma ln (i : Fin 12) : la≠i.castSucc := (nl i).symm
lemma ex {x y : X 13} (a : x la=y la) (b : ∀ i:Fin 12, x i.castSucc=y i.castSucc) : x=y := funext (Fin.lastCases a b)
lemma fub {F : X 13 → ℝ} (h : Integrable F) : Integrable (fun p => ∫ x, F (sn p x)) ∧ ∫ x, F x=∫ p, ∫ x, F (sn p x) := by
  have m := (volume_preserving_piFinSuccAbove (fun _:Fin 13 => Space) (Fin.last 12)).symm
  have e z : (MeasurableEquiv.piFinSuccAbove (fun _:Fin 13 => Space) (Fin.last 12)).symm z=sn z.1 z.2 := Fin.insertNth_last' _ _
  have i := m.integrable_comp_of_integrable h
  rw [←m.integral_comp']
  simp only [Function.comp_def,e] at i ⊢
  exact ⟨i.integral_prod_left,integral_prod _ i⟩
lemma Te.sl {f} (h : Te f) (p) : Te fun x => f (sn p x) := by
  refine ⟨h.s.comp (contDiff_pi.2 (Fin.lastCases (contDiff_const (c:=p)) fun i => by simp only [sn1]; fun_prop)),?_⟩
  --> ⊢ HasCompactSupport fun x => f (sn p x)
  refine HasCompactSupport.intro (IsCompact.image h.c (f:=fun (x:X 13) (i:Fin 12) => x i.castSucc) (by fun_prop)) fun x hx => ?_
  --> x : X 12;  hx : x ∉ (fun x i => x i.castSucc) '' tsupport f  ⊢ f (sn p x) = 0
  by_contra z
  --> z : ¬f (sn p x) = 0  ⊢ False
  exact hx ⟨sn p x,subset_tsupport _ z,by simp⟩
lemma sw (p x) (i j : Fin 12) : sn p (x ∘ Equiv.swap i j)=sn p x ∘ Equiv.swap i.castSucc j.castSucc := by
  refine ex (by simp [Equiv.swap_apply_def]) fun k => ?_
  --> k : Fin 12
  --> ⊢ sn p (x ∘ ⇑(Equiv.swap i j)) k.castSucc = (sn p x ∘ ⇑(Equiv.swap i.castSucc j.castSucc)) k.castSucc
  simp [Equiv.swap_apply_def]; /-> ⊢ x (if k = i then j else if k = j then i else k) = sn p x (if k = i then j.castSucc else if k = j then i.castSucc else k.castSucc) -/ split_ifs <;> simp
def lab : Fin 13 → ℕ := ![0,0,0,0,0,0,1,1,1,1,1,1,2]
lemma lab1 : ∀ i j:Fin 12, (i.val<6 ↔ j.val<6) → lab i.castSucc=lab j.castSucc := by decide
lemma lab2 : ∀ a b, a≠b → lab a=lab b → ∃ i j:Fin 12, a=i.castSucc ∧ b=j.castSucc ∧ (i.val<6 ↔ j.val<6) := by decide +kernel
lemma sur (y : X 13) : ∃ p x, y=sn p x := ⟨_,_,(Fin.snoc_init_self y).symm⟩
lemma pot (p x) : particles.potential (sn p x)=M.potential x+(∑ c:Fin nuclei.length, nuclei[c.1].1*(1/‖p-nuclei[c.1].2‖))-∑ i, 1/‖p-x i‖ := by
  have A (q : Fin 13 → ℝ) (a : ∀ i:Fin 12, q i.castSucc= -1) (b : q (Fin.last 12)=1) (m l s) :
      (moving 13 m q l [] s).potential (sn p x)=(molecule 12 6 s).potential x+(s.map fun c => c.1*(1/‖p-c.2‖)).sum-∑ i, 1/‖p-x i‖ := by
    have e : sn p x (Fin.last 12)=p := rfl
    have N (g : ℝ × Space → ℝ) : (s.map fun c => -g c).sum= -(s.map g).sum := by rw [List.sum_neg,List.map_map]; /-> ⊢ (List.map (fun c => -g c) s).sum = (List.map ((fun x => -x) ∘ g) s).sum -/ rfl
    simp only [moving,molecule,coulomb]
    --> ⊢ ∑ i, (∑ j < i, q i * q j / ‖sn p x i - sn p x j‖ + (List.map (fun n => q i * n.1 / ‖sn p x i - n.2‖) s).sum) + nuclearRepulsion s = ∑ i, (∑ j < i, 1 / ‖x i - x j‖ - (List.map (fun n => n.1 / ‖x i - n.2‖) s).sum) + nuclearRepulsion s + … - ∑ i, 1 / ‖p - x i‖
    rw [Fin.sum_univ_castSucc]
    --> ⊢ ∑ i, (∑ j < i.castSucc, q i.castSucc * q j / ‖sn p x i.castSucc - sn p x j‖ + (List.map (fun n => q i.castSucc * n.1 / ‖sn p x i.castSucc - n.2‖) s).sum) + (∑ j < Fin.last 12, q (Fin.last 12) * q j / ‖sn p x (Fin.last 12) - sn p x j‖ + (List.map (fun n => q (Fin.last 12) * n.1 / ‖sn p x (Fin.last 12) - n.2‖) s).sum) + nuclearRepulsion s = …
    simp only [Fin.Iio_last_eq_map,←Fin.map_castSuccEmb_Iio,Finset.sum_map,Fin.coe_castSuccEmb,a,b,e,sn1,neg_mul,one_mul,neg_neg,neg_div,N,Finset.sum_neg_distrib,mul_one_div,←sub_eq_add_neg]
    --> ⊢ ∑ x_1, (∑ x_2 < x_1, 1 / ‖x x_1 - x x_2‖ - (List.map (fun c => c.1 / ‖x x_1 - c.2‖) s).sum) + (-∑ x_1, 1 / ‖p - x x_1‖ + (List.map (fun n => n.1 / ‖p - n.2‖) s).sum) + nuclearRepulsion s = … + (List.map (fun n => n.1 / ‖p - n.2‖) s).sum - ∑ i, 1 / ‖p - x i‖
    ring
  rw [Fin.sum_univ_fun_getElem nuclei (fun c => c.1*(1/‖p-c.2‖))]
  --> ⊢ particles.potential (sn p x) = M.potential x + (List.map (fun c => c.1 * (1 / ‖p - c.2‖)) nuclei).sum - ∑ i, 1 / ‖p - x i‖
  exact A _ (by intro i; fin_cases i <;> rfl) rfl _ _ _
lemma spl {f : X 13 → ℝ} (h : Te f) : Integrable (fun p => M.energy fun x => f (sn p x)) ∧
    particles.energy f-(∫ x, K la f x)/2-(∑ c:Fin nuclei.length, nuclei[c.1].1*∫ x:X 13, 1/‖x la-nuclei[c.1].2‖*f x^2)
    +(∑ i:Fin 12, ∫ x:X 13, 1/‖x la-x i.castSucc‖*f x^2)=∫ p, M.energy fun x => f (sn p x) := by
  have a (c:Fin nuclei.length) (_ : c∈Finset.univ) := (hyd h (ce1 la nuclei[c.1].2) one_pos).1.const_mul nuclei[c.1].1
  --> a : ∀ c ∈ Finset.univ, Integrable (fun x => nuclei[↑c].1 * (1 / ‖x la - nuclei[↑c].2‖ * f x ^ 2)) volume
  have b (i) (_ : i∈Finset.univ) := (hyd h (ce2 (nl i)) one_pos).1
  --> b : ∀ i ∈ Finset.univ, Integrable (fun x => 1 / ‖x la - x i.castSucc‖ * f x ^ 2) volume
  have A := integrable_finset_sum _ a
  --> A : Integrable (fun a => ∑ i, nuclei[↑i].1 * (1 / ‖a la - nuclei[↑i].2‖ * f a ^ 2)) volume
  have B := integrable_finset_sum _ b
  --> B : Integrable (fun a => ∑ i, 1 / ‖a la - a i.castSucc‖ * f a ^ 2) volume
  have k := (h.k la).div_const 2
  --> k : Integrable (fun x => K la f x / 2) volume
  have d := gP.int h
  --> d : Integrable (den particles f) volume
  have F := fub (((d.sub' k).sub' A).fun_add B)
  rw [integral_add ((d.sub' k).sub' A) B,integral_sub (d.sub' k) A,integral_sub d k,integral_finset_sum _ a,integral_finset_sum _ b] at F
  have D p x i : K i (fun x => f (sn p x)) x=K i.castSucc f (sn p x) := by
    refine Finset.sum_congr rfl fun k _ => congrArg (·^2) ?_
    --> k : Fin 3;  x✝ : k ∈ Finset.univ
    --> ⊢ (fderiv ℝ (fun x => f (sn p x)) x) (Pi.single i (ee k)) = (fderiv ℝ f (sn p x)) (Pi.single i.castSucc (ee k))
    refine (line (h.sl p).s _ _).unique ((line h.s _ _).congr_of_eventuallyEq (.of_forall fun t => congrArg f ?_))
    --> t : ℝ  ⊢ sn p (x + t • Pi.single i (ee k)) = sn p x + t • Pi.single i.castSucc (ee k)
    exact ex (by simp) (by simp [Pi.single_apply])
  have E p x : den particles f (sn p x)-K la f (sn p x)/2-(∑ c:Fin nuclei.length, nuclei[c.1].1*(1/‖p-nuclei[c.1].2‖*f (sn p x)^2))+(∑ i, 1/‖p-x i‖*f (sn p x)^2)=den M (fun x => f (sn p x)) x := by
    simp only [den,gP.m,gM.m,pot,←mul_assoc,←Finset.sum_mul]
    --> ⊢ kinetic (fun x => 1) f (sn p x) + (M.potential x + ∑ c, nuclei[↑c].1 * (1 / ‖p - nuclei[↑c].2‖) - ∑ i, 1 / ‖p - x i‖) * f (sn p x) ^ 2 - K la f (sn p x) / 2 - (∑ i, nuclei[↑i].1 * (1 / ‖p - nuclei[↑i].2‖)) * f (sn p x) ^ 2 + (∑ i, 1 / ‖p - x i‖) * f (sn p x) ^ 2 = kinetic (fun x => 1) (fun x => f (sn p x)) x + M.potential x * f (sn p x) ^ 2
    rw [←kin,←kin,kine,kine,Fin.sum_univ_castSucc (n:=12)]
    --> ⊢ (∑ i, K i.castSucc f (sn p x) + K (Fin.last 12) f (sn p x)) / 2 + … - K la f (sn p x) / 2 - … + … = (∑ i, K i (fun x => f (sn p x)) x) / 2 + M.potential x * f (sn p x) ^ 2
    simp only [D,la]; /-> ⊢ … - K (Fin.last 12) f (sn p x) / 2 - … + … = (∑ x_1, K x_1.castSucc f (sn p x)) / 2 + M.potential x * f (sn p x) ^ 2 -/ ring
  simp only [sn1,sn2,E,integral_const_mul,integral_div] at F
  --> F : Integrable (fun p => ∫ (x : X 12), den M (fun x => f (sn p x)) x) volume ∧ ((∫ (a : Fin 13 → Space), den particles f a) - (∫ (a : Fin 13 → Space), K la f a) / 2 - ∑ x, nuclei[↑x].1 * ∫ (a : X 13), 1 / ‖a la - nuclei[↑x].2‖ * f a ^ 2) + ∑ i, ∫ (a : X 13), 1 / ‖a la - a i.castSucc‖ * f a ^ 2 = ∫ (p : Space) (x : X 12), den M (fun x => f (sn p x)) x
  exact F
lemma up {f} (s : particles.IsState f) : M.groundEnergy-72≤particles.energy f ∧ ∃ g, M.IsState g := by
  obtain ⟨s,c,a,o⟩ := s
  --> s : ContDiff ℝ (↑⊤) f;  c : HasCompactSupport f;  a : particles.Allowed f
  --> o : ∫ (x : Fin 13 → Space), f x ^ 2 = 1
  have h : Te f := ⟨s,c⟩
  have l p := gM.le (h.sl p) (fun i j u v x => by
    --> p : Space;  i j : Fin 12;  u : i ≠ j;  v : ↑i < 6 ↔ ↑j < 6;  x : Fin 12 → Space
    --> ⊢ f (sn p (x ∘ ⇑(Equiv.swap i j))) = -f (sn p x)
    simpa [sw] using a i.castSucc j.castSucc (by simpa using u) (lab1 i j v) (sn p x))
  --> l : ∀ (p : Space), (M.groundEnergy * ∫ (x : X 12), f (sn p x) ^ 2 ≤ M.energy fun x => f (sn p x)) ∧ (∫ (x : X 12), f (sn p x) ^ 2 ≠ 0 → ∃ f, M.IsState f)
  obtain ⟨I,e⟩ := fub h.sq
  --> I : Integrable (fun p => ∫ (x : X 12), f (sn p x) ^ 2) volume
  --> e : ∫ (x : X 13), f x ^ 2 = ∫ (p : Space) (x : X 12), f (sn p x) ^ 2
  constructor
  --> ⊢ M.groundEnergy - 72 ≤ particles.energy f
  · have m := integral_mono (I.const_mul M.groundEnergy) (spl h).1 fun p => (l p).1
    --> m : ∫ (x : Space), M.groundEnergy * ∫ (x_1 : X 12), f (sn x x_1) ^ 2 ≤ ∫ (x : Space), M.energy fun x_1 => f (sn x x_1)
    rw [integral_const_mul,←e,o] at m
    --> m : M.groundEnergy * 1 ≤ ∫ (x : Space), M.energy fun x_1 => f (sn x x_1)
    have b := Finset.sum_le_sum (s:=.univ) fun i _ => (hyd h (ce2 (nl i)) (a:=12) (by norm_num)).2
    --> b : ∑ i, ∫ (x : X 13), 1 / ‖x la - x i.castSucc‖ * f x ^ 2 ≤ ∑ i, ((∫ (x : X 13), K la f x) + 12 ^ 2 * ∫ (x : X 13), f x ^ 2) / (2 * 12)
    simp only [o,Finset.sum_const,Finset.card_fin,nsmul_eq_mul,Nat.cast_ofNat] at b
    --> b : … ≤ 12 * (((∫ (x : X 13), K la f x) + 12 ^ 2 * 1) / (2 * 12))
    have : 0≤∑ c:Fin nuclei.length, nuclei[c.1].1*∫ x:X 13, 1/‖x la-nuclei[c.1].2‖*f x^2 :=
      Finset.sum_nonneg fun c _ => mul_nonneg (zp _ (List.getElem_mem _)) (by positivity)
    linarith [(spl h).2]
  --> ⊢ ∃ g, M.IsState g
  · by_contra z
    --> z : ¬∃ g, M.IsState g  ⊢ False
    have w p := not_not.1 (mt (l p).2 z)
    --> w : ∀ (p : Space), ∫ (x : X 12), f (sn p x) ^ 2 = 0
    simp [w,o] at e
lemma wide {e:ℝ} (he : 0<e) : ∃ g : Space → ℝ, ContDiff ℝ (⊤ : ℕ∞) g ∧ HasCompactSupport g ∧ 0<∫ p, g p^2 ∧
    (∫ p, ∑ k, fderiv ℝ g p (ee k)^2) ≤ e*∫ p, g p^2 := by
  let b : ContDiffBump (0:Space) := ⟨1,2,one_pos,one_lt_two⟩
  have p : 0<∫ p, b p^2 := Continuous.integral_pos_of_hasCompactSupport_nonneg_nonzero (x:=0) (b.continuous.pow 2)
    (b.hasCompactSupport.comp_left (g:=fun x:ℝ => x^2) (by simp)) (fun x => sq_nonneg _) (by rw [b.one_of_mem_closedBall (by simp [b])]; /-> ⊢ 1 ^ 2 ≠ 0 -/ simp)
  obtain ⟨s,hs,l⟩ := exists_pos_mul_lt (mul_pos he p) (∫ p, ∑ k, fderiv ℝ b p (ee k)^2)
  --> s : ℝ;  hs : 0 < s
  --> l : (∫ (p : Space), ∑ k, (fderiv ℝ (↑b) p) (ee k) ^ 2) * s < e * ∫ (p : Space), ↑b p ^ 2
  obtain ⟨t,ht,rfl⟩ : ∃ t:ℝ, 0<t ∧ t^2=s := ⟨√s,by positivity,Real.sq_sqrt hs.le⟩
  have S (F : Space → ℝ) : ∫ x, F (t•x)=(t^3)⁻¹*∫ x, F x := by
    simp [Measure.integral_comp_smul,abs_of_pos ht]
  refine ⟨fun x => b (t•x),b.contDiff.comp (by fun_prop),b.hasCompactSupport.comp_smul ht.ne',?_,?_⟩
  --> ⊢ 0 < ∫ (p : Space), (fun x => ↑b (t • x)) p ^ 2
  · rw [S (b ·^2)]; /-> ⊢ 0 < (t ^ 3)⁻¹ * ∫ (x : Space), ↑b x ^ 2 -/ positivity
  --> ⊢ ∫ (p : Space), ∑ k, (fderiv ℝ (fun x => ↑b (t • x)) p) (ee k) ^ 2 ≤ e * ∫ (p : Space), (fun x => ↑b (t • x)) p ^ 2
  simp only [fderiv_comp_smul,ContinuousLinearMap.smul_apply,smul_eq_mul,mul_pow,←Finset.mul_sum,integral_const_mul]
  --> ⊢ t ^ 2 * ∫ (a : Space), ∑ i, (fderiv ℝ (↑b) (t • a)) (ee i) ^ 2 ≤ e * ∫ (p : Space), ↑b (t • p) ^ 2
  rw [S (b ·^2),S fun p => ∑ k, fderiv ℝ b p (ee k)^2]
  --> ⊢ t ^ 2 * ((t ^ 3)⁻¹ * ∫ (x : Space), ∑ k, (fderiv ℝ (↑b) x) (ee k) ^ 2) ≤ e * ((t ^ 3)⁻¹ * ∫ (x : Space), ↑b x ^ 2)
  linear_combination mul_le_mul_of_nonneg_left l.le (show 0≤(t^3)⁻¹ by positivity)
lemma lo {f} (s : M.IsState f) {e:ℝ} (he : 0<e) : particles.groundEnergy≤M.energy f+(e^2/2+12*e) ∧ ∃ g, particles.IsState g := by
  obtain ⟨s,c,a,o⟩ := s
  --> s : ContDiff ℝ (↑⊤) f;  c : HasCompactSupport f;  a : M.Allowed f
  --> o : ∫ (x : Fin 12 → Space), f x ^ 2 = 1
  obtain ⟨g,gs,gc,gp,gk⟩ := wide (pow_pos he 2)
  --> g : Space → ℝ;  gs : ContDiff ℝ (↑⊤) g;  gc : HasCompactSupport g;  gp : 0 < ∫ (p : Space), g p ^ 2
  --> gk : ∫ (p : Space), ∑ k, (fderiv ℝ g p) (ee k) ^ 2 ≤ e ^ 2 * ∫ (p : Space), g p ^ 2
  let F (x:X 13) := g (x la)*f fun i => x i.castSucc
  have E p x : F (sn p x)=g p*f x := by simp [F]
  have h : Te F := by
    refine ⟨by dsimp [F]; fun_prop,HasCompactSupport.intro ((IsCompact.prod gc c).image (f:=fun z => sn z.1 z.2) (by unfold sn; fun_prop)) fun y hy => ?_⟩
    --> y : X 13;  hy : y ∉ (fun z => sn z.1 z.2) '' tsupport g ×ˢ tsupport f  ⊢ F y = 0
    obtain ⟨p,x,rfl⟩ := sur y
    --> p : Space;  x : X 12;  hy : sn p x ∉ (fun z => sn z.1 z.2) '' tsupport g ×ˢ tsupport f
    --> ⊢ F (sn p x) = 0
    rw [E]; by_contra z
    --> z : ¬g p * f x = 0  ⊢ False
    exact hy ⟨(p,x),⟨subset_tsupport _ (left_ne_zero_of_mul z),subset_tsupport _ (right_ne_zero_of_mul z)⟩,rfl⟩
  clear_value F
  have L := gP.le h (fun i j u v y => by
    --> i j : Fin 13;  u : i ≠ j
    --> v : ![0, 0, 0, 0, 0, 0, 1, 1, 1, 1, 1, 1, 2] i = ![0, 0, 0, 0, 0, 0, 1, 1, 1, 1, 1, 1, 2] j
    --> y : Fin 13 → Space
    --> ⊢ F (y ∘ ⇑(Equiv.swap i j)) = if ![0, 0, 0, 0, 0, 0, 1, 1, 1, 1, 1, 1, 2] i ∈ [] then F y else -F y
    obtain ⟨p,x,rfl⟩ := sur y
    --> p : Space;  x : X 12  ⊢ F (sn p x ∘ ⇑(Equiv.swap i j)) = if … then F (sn p x) else -F (sn p x)
    obtain ⟨i,j,rfl,rfl,w⟩ := lab2 i j u v
    --> i j : Fin 12;  w : ↑i < 6 ↔ ↑j < 6;  u : i.castSucc ≠ j.castSucc
    --> v : ![0, 0, 0, 0, 0, 0, 1, 1, 1, 1, 1, 1, 2] i.castSucc = ![0, 0, 0, 0, 0, 0, 1, 1, 1, 1, 1, 1, 2] j.castSucc
    --> ⊢ F (sn p x ∘ ⇑(Equiv.swap i.castSucc j.castSucc)) = if … i.castSucc ∈ [] then F (sn p x) else -F (sn p x)
    simp [←sw,E,a i j (by simpa using u) w x])
  --> L : particles.groundEnergy * ∫ (x : X 13), F x ^ 2 ≤ particles.energy F ∧ (∫ (x : X 13), F x ^ 2 ≠ 0 → ∃ f, particles.IsState f)
  have N : ∫ x, F x^2=∫ p, g p^2 := by simp [(fub h.sq).2,E,mul_pow,integral_const_mul,o]
  have D p x v : fderiv ℝ F (sn p x) (Pi.single la v)=fderiv ℝ g p v*f x :=
    (line h.s _ _).unique (((line gs p v).mul_const (f x)).congr_of_eventuallyEq (.of_forall fun t =>
      (congrArg F (ex (by simp) (by simp))).trans (E (p+t•v) x)))
  have k : ∫ x, K la F x≤e^2*∫ p, g p^2 := by
    rw [(fub (h.k la)).2]
    --> ⊢ ∫ (p : Space) (x : X 12), K la F (sn p x) ≤ e ^ 2 * ∫ (p : Space), g p ^ 2
    simpa only [K,D,mul_pow,←Finset.sum_mul,integral_const_mul,o,mul_one] using gk
  rw [N] at L
  --> L : particles.groundEnergy * ∫ (p : Space), g p ^ 2 ≤ particles.energy F ∧ (∫ (p : Space), g p ^ 2 ≠ 0 → ∃ f, particles.IsState f)
  refine ⟨le_of_mul_le_mul_right ?_ gp,L.2 gp.ne'⟩
  --> ⊢ particles.groundEnergy * ∫ (p : Space), g p ^ 2 ≤ (M.energy f + (e ^ 2 / 2 + 12 * e)) * ∫ (p : Space), g p ^ 2
  have S := (spl h).2
  --> S : (particles.energy F - (∫ (x : X 13), K la F x) / 2 - ∑ c, nuclei[↑c].1 * ∫ (x : X 13), 1 / ‖x la - nuclei[↑c].2‖ * F x ^ 2) + ∑ i, ∫ (x : X 13), 1 / ‖x la - x i.castSucc‖ * F x ^ 2 = ∫ (p : Space), M.energy fun x => F (sn p x)
  simp only [E,esc M ⟨s,c⟩,integral_mul_const] at S
  --> S : … = (∫ (a : Space), g a ^ 2) * M.energy f
  have b c : ∫ x:X 13, 1/‖x la-c‖*F x^2≤e*∫ p, g p^2 := (hyd h (ce1 la c) he).2.trans (by
    --> c : Space
    --> ⊢ ((∫ (x : X 13), K la F x) + e ^ 2 * ∫ (x : X 13), F x ^ 2) / (2 * e) ≤ e * ∫ (p : Space), g p ^ 2
    rw [N,div_le_iff₀ (by positivity)]; /-> ⊢ (∫ (x : X 13), K la F x) + e ^ 2 * ∫ (p : Space), g p ^ 2 ≤ (e * ∫ (p : Space), g p ^ 2) * (2 * e) -/ linarith)
  have B := Finset.sum_le_sum (s:=.univ) fun (c:Fin nuclei.length) _ => mul_le_mul_of_nonneg_left (b nuclei[c.1].2) (zp _ (List.getElem_mem c.2))
  --> B : ∑ i, nuclei[↑i].1 * ∫ (x : X 13), 1 / ‖x la - nuclei[↑i].2‖ * F x ^ 2 ≤ ∑ i, nuclei[↑i].1 * (e * ∫ (p : Space), g p ^ 2)
  have Z : ∑ c:Fin nuclei.length, nuclei[c.1].1=12 := by
    rw [Fin.sum_univ_fun_getElem nuclei Prod.fst]; /-> ⊢ (List.map Prod.fst nuclei).sum = 12 -/ norm_num [nuclei]
  rw [←Finset.sum_mul,Z] at B
  --> B : ∑ i, nuclei[↑i].1 * ∫ (x : X 13), 1 / ‖x la - nuclei[↑i].2‖ * F x ^ 2 ≤ 12 * (e * ∫ (p : Space), g p ^ 2)
  have : 0≤∑ i:Fin 12, ∫ x:X 13, 1/‖x la-x i.castSucc‖*F x^2 := by positivity
  linarith [L.1]
lemma both : 0≤quantity ∧ quantity≤72 := by
  rw [show quantity=M.groundEnergy-particles.groundEnergy from rfl]
  --> ⊢ 0 ≤ M.groundEnergy - particles.groundEnergy ∧ M.groundEnergy - particles.groundEnergy ≤ 72
  by_cases z : ∃ f, M.IsState f
  --> z : ∃ f, M.IsState f
  · obtain ⟨f,s⟩ := z
    --> f : (Fin 12 → Space) → ℝ;  s : M.IsState f
    obtain ⟨g,t⟩ := (lo s one_pos).2
    --> g : (Fin 13 → Space) → ℝ;  t : particles.IsState g
    have a : M.groundEnergy-72≤particles.groundEnergy := le_csInf ⟨_,g,t,rfl⟩ (by rintro _ ⟨f,s,rfl⟩; /-> s✝ : M.IsState f✝;  f : (Fin 13 → Space) → ℝ;  s : f ∈ {ψ | particles.IsState ψ}  ⊢ M.groundEnergy - 72 ≤ particles.energy f -/ exact (up s).1)
    have b : particles.groundEnergy≤M.groundEnergy := le_csInf ⟨_,f,s,rfl⟩ (by
      --> ⊢ ∀ b ∈ M.energy '' {ψ | M.IsState ψ}, particles.groundEnergy ≤ b
      rintro _ ⟨f,s,rfl⟩
      --> s✝ : M.IsState f✝;  s : f ∈ {ψ | M.IsState ψ}  ⊢ particles.groundEnergy ≤ M.energy f
      refine le_of_forall_pos_le_add fun e he => ?_
      --> e : ℝ;  he : 0 < e  ⊢ particles.groundEnergy ≤ M.energy f + e
      have p : 0 < min 1 (e/13) := by positivity
      nlinarith [(lo s p).1,min_le_left 1 (e/13),min_le_right 1 (e/13)])
    constructor <;> linarith
  --> z : ¬∃ f, M.IsState f
  · have w f : ¬particles.IsState f := fun s => z (up s).2
    simp [Particles.groundEnergy,w,not_exists.1 z]
end
theorem main : Facts → Claim (0) ∧ ¬Claim (72.000000000001) :=
  fun _ => ⟨both.1,by unfold Claim; /-> ⊢ ¬72.000000000001 ≤ quantity -/ linarith [both.2]⟩
```
